# H₈²⁺: excitation energy: bounds proved in Lean

## Problem

I want rigorous lower and upper bounds on an excitation energy, in hartree, of H₈²⁺ as a straight chain of 8 nuclei with neighbours about 5 bohr apart. It is the lowest energy among states with the symmetry ⁵Πg (total spin 2, orbital angular momentum ±1 about the axis, even under inversion), minus the lowest among states with the symmetry ⁵Σg⁺ (total spin 2, orbital angular momentum 0 about the axis, even under reflection in a plane that contains the axis, even under inversion). The Hamiltonian is the nonrelativistic Coulomb one, with fixed point nuclei, and the energy includes their repulsion. The Lean file below gives their positions in bohr.

## Result

The exact value is between -14.778 and 14.77801.

## The claim in Lean 4

```lean
import Mathlib

open MeasureTheory

abbrev Space := EuclideanSpace ℝ (Fin 3)

/-- `N` quantum particles: their masses, their potential energy, and a condition on their wave function. -/
structure Particles (N : ℕ) where
  mass : Fin N → ℝ
  potential : (Fin N → Space) → ℝ
  Allowed : ((Fin N → Space) → ℝ) → Prop

def Particles.IsState {N : ℕ} (S : Particles N) (ψ : (Fin N → Space) → ℝ) : Prop :=
  ContDiff ℝ (⊤ : ℕ∞) ψ ∧ HasCompactSupport ψ ∧ S.Allowed ψ ∧ ∫ x, ψ x ^ 2 = 1

noncomputable def kinetic {N : ℕ} (mass : Fin N → ℝ) (ψ : (Fin N → Space) → ℝ)
    (x : Fin N → Space) : ℝ :=
  ∑ i, ∑ k, fderiv ℝ ψ x (Pi.single i (EuclideanSpace.single k 1)) ^ 2 / (2 * mass i)

noncomputable def Particles.energy {N : ℕ} (S : Particles N) (ψ : (Fin N → Space) → ℝ) : ℝ :=
  ∫ x, (kinetic S.mass ψ x + S.potential x * ψ x ^ 2)

noncomputable def Particles.groundEnergy {N : ℕ} (S : Particles N) : ℝ :=
  sInf (S.energy '' {ψ | S.IsState ψ})

/-- The Pauli principle for electrons, of which the first `up` have spin up and the rest spin down. -/
def Pauli {N : ℕ} (up : ℕ) (ψ : (Fin N → Space) → ℝ) : Prop :=
  ∀ i j : Fin N, i ≠ j → (i.val < up ↔ j.val < up) → ∀ x, ψ (x ∘ Equiv.swap i j) = -ψ x

/-- The Coulomb energy of electrons at `x`, among nuclei given as (charge, position). -/
noncomputable def coulomb {N : ℕ} (nuclei : List (ℝ × Space)) (x : Fin N → Space) : ℝ :=
  ∑ i, ((∑ j ∈ Finset.Iio i, 1 / ‖x i - x j‖) - (nuclei.map fun n => n.1 / ‖x i - n.2‖).sum)

/-- The Coulomb repulsion of the nuclei, with each pair counted once. -/
noncomputable def nuclearRepulsion : List (ℝ × Space) → ℝ
  | [] => 0
  | n :: rest => (rest.map fun m => n.1 * m.1 / ‖n.2 - m.2‖).sum + nuclearRepulsion rest

/-- `N` electrons, `up` of them with spin up, among fixed nuclei. -/
noncomputable def molecule (N up : ℕ) (nuclei : List (ℝ × Space)) : Particles N where
  mass _ := 1
  potential x := coulomb nuclei x + nuclearRepulsion nuclei
  Allowed := Pauli up

/-- The same particles, with a further condition on their wave function. -/
def Particles.restrict {N : ℕ} (S : Particles N) (P : ((Fin N → Space) → ℝ) → Prop) : Particles N :=
  { S with Allowed := fun ψ => S.Allowed ψ ∧ P ψ }

/-- The same particles, with `V` added to their potential energy. -/
def Particles.perturb {N : ℕ} (S : Particles N) (V : (Fin N → Space) → ℝ) : Particles N :=
  { S with potential := fun x => S.potential x + V x }

/-- The energy levels, by the min-max principle. They are counted from 0, with multiplicity. -/
noncomputable def Particles.level {N : ℕ} (S : Particles N) (k : ℕ) : ℝ :=
  sInf {E | ∃ ψ : Fin (k + 1) → (Fin N → Space) → ℝ, ∀ c : Fin (k + 1) → ℝ, ∑ a, c a ^ 2 = 1 →
    S.IsState (∑ a, c a • ψ a) ∧ S.energy (∑ a, c a • ψ a) ≤ E}

noncomputable def mean {N : ℕ} (f ψ : (Fin N → Space) → ℝ) : ℝ :=
  ∫ x, f x * ψ x ^ 2

/-- The value of `A` in the ground state, or its least value if there are several: the lower limit of
`A ψ` as the energy of `ψ` tends to the lowest. -/
noncomputable def Particles.groundValue {N : ℕ} (S : Particles N) (A : ((Fin N → Space) → ℝ) → ℝ) : ℝ :=
  sSup {a | ∃ ε > 0, ∀ ψ, S.IsState ψ → S.energy ψ ≤ S.groundEnergy + ε → a ≤ A ψ}

/-- Fock's condition that the spin can't be raised. With `Pauli up`, it makes the total spin exactly `up - N / 2`. -/
def PureSpin {N : ℕ} (up : ℕ) (ψ : (Fin N → Space) → ℝ) : Prop :=
  ∀ j : Fin N, up ≤ j.val → ∀ x, ψ x = ∑ i : Fin N with i.val < up, ψ (x ∘ Equiv.swap i j)

/-- Applying `g` to all the positions at once multiplies `ψ` by `s`. -/
def HasSign {N : ℕ} (g : Space → Space) (s : ℝ) (ψ : (Fin N → Space) → ℝ) : Prop :=
  ∀ x, ψ (g ∘ x) = s * ψ x

noncomputable def rotateAboutZ (θ : ℝ) (r : Space) : Space :=
  !₂[Real.cos θ * r 0 - Real.sin θ * r 1, Real.sin θ * r 0 + Real.cos θ * r 1, r 2]

/-- `ψ` combines only the total orbital angular momenta `m` and `-m` about the z axis. -/
def HasAxialMomentum {N : ℕ} (m : ℕ) (ψ : (Fin N → Space) → ℝ) : Prop :=
  ∀ θ x, ψ (rotateAboutZ θ ∘ x) + ψ (rotateAboutZ (-θ) ∘ x) = 2 * Real.cos (m * θ) * ψ x

noncomputable def nuclei : List (ℝ × Space) :=
  [(1, !₂[0, 0, -17.5]), (1, !₂[0, 0, -12.5]), (1, !₂[0, 0, -7.5]),
   (1, !₂[0, 0, -2.5]), (1, !₂[0, 0, 2.5]), (1, !₂[0, 0, 7.5]),
   (1, !₂[0, 0, 12.5]), (1, !₂[0, 0, 17.5])]

noncomputable def reference : Particles 6 :=
  (molecule 6 5 nuclei).restrict fun ψ =>
    PureSpin 5 ψ ∧
    HasAxialMomentum 0 ψ ∧
    HasSign (fun r => !₂[r 0, -r 1, r 2]) 1 ψ ∧
    HasSign (fun r => -r) 1 ψ

noncomputable def states : Particles 6 :=
  (molecule 6 5 nuclei).restrict fun ψ =>
    PureSpin 5 ψ ∧
    HasAxialMomentum 1 ψ ∧
    HasSign (fun r => -r) 1 ψ

noncomputable def quantity : ℝ :=
  states.groundEnergy - reference.groundEnergy

def Claim (bound : ℝ) : Prop :=
  bound ≤ quantity
```

No numerical facts are assumed, so `Facts` below is just `True`.

## Proof

Comments that start with `-->` or `/->` are Lean's own output: what is new in the first goal and its hypotheses before the next tactic, apart from very long entries. In them, … is a subterm that hasn't changed since that goal or hypothesis was last shown.

```lean
noncomputable section
open Finset Filter Topology
def Z (a:Fin 8):ℝ := 5*a.val-35/2
lemma cell (z:ℝ) (d:Fin 8→ℝ) (h:∀a,0<d a ∧ (d a≤4/3 ∨ d a≤|z-Z a|)) (g:∑a,1/d a≤1.574): ∑a,1/max (4/3) |z-Z a|≤1.574 :=
 (sum_le_sum fun a _=>one_div_le_one_div_of_le (h a).1 (le_max_iff.2 (h a).2)).trans g
set_option maxHeartbeats 4000000
lemma geo (z:ℝ): ∑a,1/max (4/3) |z-Z a|≤1.574 := by
 rcases le_total z (-74/5) with h|h
 · exact cell z ![4/3,23/10,73/10,123/10,173/10,223/10,273/10,323/10] (by intro a; fin_cases a <;> norm_num [Z,le_abs] <;> first | (left; linarith) | (right; linarith)) (by norm_num [Fin.sum_univ_succ])
 rcases le_total z (-527/40) with h|h
 · exact cell z ![27/10,4/3,227/40,427/40,627/40,827/40,1027/40,1227/40] (by intro a; fin_cases a <;> norm_num [Z,le_abs] <;> first | (left; linarith) | (right; linarith)) (by norm_num [Fin.sum_univ_succ])
 rcases le_total z (-67/6) with h|h
 · exact cell z ![173/40,4/3,11/3,26/3,41/3,56/3,71/3,86/3] (by intro a; fin_cases a <;> norm_num [Z,le_abs] <;> first | (left; linarith) | (right; linarith)) (by norm_num [Fin.sum_univ_succ])
 rcases le_total z (-158/15) with h|h
 · exact cell z ![19/3,4/3,91/30,241/30,391/30,541/30,691/30,841/30] (by intro a; fin_cases a <;> norm_num [Z,le_abs] <;> first | (left; linarith) | (right; linarith)) (by norm_num [Fin.sum_univ_succ])
 rcases le_total z (-373/40) with h|h
 … (88 more lines like those above)
 · exact cell z ![161/5,136/5,111/5,86/5,61/5,36/5,11/5,11/8] (by intro a; fin_cases a <;> norm_num [Z,le_abs] <;> first | (left; linarith) | (right; linarith)) (by norm_num [Fin.sum_univ_succ])
 exact cell z ![269/8,229/8,189/8,149/8,109/8,69/8,29/8,4/3] (by intro a; fin_cases a <;> norm_num [Z,le_abs] <;> first | (left; linarith) | (right; linarith)) (by norm_num [Fin.sum_univ_succ])

def ee (s:ℝ) := Real.exp (-(4/3)*s)
lemma ep (s):0<ee s := Real.exp_pos _
lemma pp (s:Fin 8→ℝ):0<∑a,ee (s a) := sum_pos (fun _ _=>ep _) univ_nonempty
lemma wt (s:Fin 8→ℝ) (a) (p:0<s a) (h:∀b,b≠a→5≤ s a+s b) (d:ℝ) (hd:d≤ s a):
 1/s a-1/max (4/3) d ≤ 4/3*ee (s a)/(∑b,ee (s b))/s a := by
 have P:=pp s
 --> P : 0 < ∑ a, ee (s a)
 have E:=ep (s a)
 --> E : 0 < ee (s a)
 rcases le_total (4/3) (s a) with c|c
 --> c : 4 / 3 ≤ s a
 · exact (sub_nonpos.2 (one_div_le_one_div_of_le (by positivity) (max_le c hd))).trans (by positivity)
 --> c : s a ≤ 4 / 3
 have e:21≤Real.exp (28/9) := le_trans (by norm_num [sum_range_succ,Nat.factorial]) (Real.sum_le_exp_of_nonneg (by norm_num) 9)
 have b:∑b∈univ.erase a,ee (s b)≤∑b∈univ.erase a,ee (s a)/21 := sum_le_sum fun b hb=>by
  --> b : Fin 8;  hb : b ∈ univ.erase a  ⊢ ee (s b) ≤ ee (s a) / 21
  have:=h b (ne_of_mem_erase hb)
  --> this : 5 ≤ s a + s b
  have:ee (s b)*Real.exp (28/9)≤ee (s a) := by
   unfold ee; rw [←Real.exp_add,Real.exp_le_exp]; /-> ⊢ -(4 / 3) * s b + 28 / 9 ≤ -(4 / 3) * s a -/ linarith
  nlinarith [ep (s b)]
 rw [sum_const] at b
 --> b : ∑ b ∈ univ.erase a, ee (s b) ≤ #(univ.erase a) • (ee (s a) / 21)
 simp at b
 --> b : ∑ b, ee (s b) ≤ 7 * (ee (s a) / 21) + ee (s a)
 refine (sub_le_self _ (by positivity)).trans (div_le_div_of_nonneg_right ?_ p.le)
 --> ⊢ 1 ≤ 4 / 3 * ee (s a) / ∑ b, ee (s b)
 rw [le_div_iff₀ P]; /-> ⊢ 1 * ∑ a, ee (s a) ≤ 4 / 3 * ee (s a) -/ linarith
def R (a:Fin 8):Space := !₂[0,0,Z a]
def S (e:ℝ) (r:Space) (a:Fin 8) := √(∑k,(r k-R a k)^2+Real.exp e)
lemma sp (e r a):0<S e r a := by unfold S; /-> ⊢ 0 < √(∑ k, (r.ofLp k - (R a).ofLp k) ^ 2 + Real.exp e) -/ positivity
lemma se (e r a):S e r a=√(‖r-R a‖^2+Real.exp e) := by simp [S,EuclideanSpace.norm_sq_eq]
lemma sn (e r a):‖r-R a‖≤S e r a := by
 rw [se]; apply Real.le_sqrt_of_sq_le; /-> ⊢ ‖r - R a‖ ^ 2 ≤ ‖r - R a‖ ^ 2 + Real.exp e -/ linarith [Real.exp_pos e]
def ph (e r) := ∑a,ee (S e r a)
def ff (e) (r:Space) (k:Fin 3) := (∑a,ee (S e r a)*(-(4/3)*((r k-R a k)/S e r a)))/ph e r
def qq (s u:ℝ) := ee s*(16/9*u^2/s^2-4/3/s+4/3*u^2/s^3)
def Q (e) (r:Space) (k:Fin 3) := (∑a,qq (S e r a) (r k-R a k))/ph e r
lemma loc (e r):(∑k,Q e r k)/2≤2.463-∑a,1/S e r a := by
 have P:0<ph e r:=pp _
 have A (a):∑k,qq (S e r a) (r k-R a k)/ph e r≤16/9*(ee (S e r a)/ph e r)-2*(1/S e r a-1/max (4/3) |r 2-Z a|) := by
  have p:=sp e r a
  --> p : 0 < S e r a
  have E:=ep (S e r a)
  --> E : 0 < ee (S e r a)
  have co (v:Space):|v 2|≤‖v‖ := PiLp.norm_apply_le v 2
  have w:=wt (S e r) a p (fun b hb=>by
   --> b : Fin 8;  hb : b ≠ a  ⊢ 5 ≤ S e r a + S e r b
   have u:|r 2-Z a|≤_:=(co (r-R a)).trans (sn e r a)
   --> u : |r.ofLp 2 - Z a| ≤ S e r a
   have v:|r 2-Z b|≤_:=(co (r-R b)).trans (sn e r b)
   --> v : |r.ofLp 2 - Z b| ≤ S e r b
   simp only [abs_le,Z] at u v
   --> u : -S e r a ≤ r.ofLp 2 - (5 * ↑↑a - 35 / 2) ∧ r.ofLp 2 - (5 * ↑↑a - 35 / 2) ≤ S e r a
   --> v : -S e r b ≤ r.ofLp 2 - (5 * ↑↑b - 35 / 2) ∧ r.ofLp 2 - (5 * ↑↑b - 35 / 2) ≤ S e r b
   rcases lt_or_gt_of_ne hb with h|h
   --> h : b < a
   · have:(b.val:ℝ)+1≤a.val := by exact_mod_cast h
     linarith
   --> h : a < b
   · have:(a.val:ℝ)+1≤b.val := by exact_mod_cast h
     linarith) |r 2-Z a| ((co (r-R a)).trans (sn e r a))
  --> w : 1 / S e r a - 1 / max (4 / 3) |r.ofLp 2 - Z a| ≤ (4 / 3 * ee (S e r a) / ∑ b, ee (S e r b)) / S e r a
  have s:S e r a^2=∑k,(r k-R a k)^2+Real.exp e:=Real.sq_sqrt (by positivity)
  have n:0≤ee (S e r a)/ph e r*Real.exp e*(16/9/S e r a^2+4/3/S e r a^3) := by positivity
  have t:∑k,qq (S e r a) (r k-R a k)/ph e r=16/9*(ee (S e r a)/ph e r)-2*(4/3*ee (S e r a)/ph e r/S e r a)-ee (S e r a)/ph e r*Real.exp e*(16/9/S e r a^2+4/3/S e r a^3) := by
   rw [←sub_eq_of_eq_add' s]; simp only [Fin.sum_univ_three,qq]; field_simp; ring
  rw [←ph] at w
  --> w : 1 / S e r a - 1 / max (4 / 3) |r.ofLp 2 - Z a| ≤ 4 / 3 * ee (S e r a) / ph e r / S e r a
  linarith
 have B:=sum_le_sum fun a (_:a∈univ)=>A a
 --> B : ∑ i, ∑ k, qq (S e r i) (r.ofLp k - (R i).ofLp k) / ph e r ≤ ∑ i, (16 / 9 * (ee (S e r i) / ph e r) - 2 * (1 / S e r i - 1 / max (4 / 3) |r.ofLp 2 - Z i|))
 rw [sum_comm] at B
 --> B : ∑ y, ∑ x, qq (S e r x) (r.ofLp y - (R x).ofLp y) / ph e r ≤ …
 simp only [sum_sub_distrib,←mul_sum,←sum_div] at B
 --> B : (∑ i, ∑ i_1, qq (S e r i_1) (r.ofLp i - (R i_1).ofLp i)) / ph e r ≤ 16 / 9 * ((∑ i, ee (S e r i)) / ph e r) - 2 * (∑ x, 1 / S e r x - ∑ x, 1 / max (4 / 3) |r.ofLp 2 - Z x|)
 rw [←ph,div_self P.ne'] at B
 --> B : … ≤ 16 / 9 * 1 - …
 simp only [Q,←sum_div]
 --> ⊢ (∑ i, ∑ x, qq (S e r x) (r.ofLp i - (R x).ofLp i)) / ph e r / 2 ≤ 2.463 - ∑ a, 1 / S e r a
 linarith [geo (r 2)]
abbrev X := Fin 6→Space
instance : (volume:Measure X).IsAddHaarMeasure := Measure.pi.isAddHaarMeasure _
def vv (i:Fin 6) (k:Fin 3):X := Pi.single i (EuclideanSpace.single k 1)
@[fun_prop] lemma sc (e a) (i:Fin 6):ContDiff ℝ 1 fun x:X=>S e (x i) a :=
 ContDiff.sqrt (by fun_prop) (fun x=>by positivity)
lemma fc (e i k):ContDiff ℝ 1 fun x:X=>ff e (x i) k := by
 unfold ff ph ee
 --> ⊢ ContDiff ℝ 1 fun x => (∑ a, Real.exp (-(4 / 3) * S e (x i) a) * (-(4 / 3) * (((x i).ofLp k - (R a).ofLp k) / S e (x i) a))) / ∑ a, Real.exp (-(4 / 3) * S e (x i) a)
 fun_prop (disch:=intro x; first | exact (sp _ _ _).ne' | exact (pp _).ne')
lemma fd (e i k) (x:X):fderiv ℝ (fun x:X=>ff e (x i) k) x (vv i k)=Q e (x i) k-ff e (x i) k^2 := by
 have U (a j):HasDerivAt (fun t:ℝ=>(x+t•vv i k) i j-R a j) (if j=k then 1 else 0) 0 := by
  simpa [vv] using (((hasDerivAt_id' (0:ℝ)).mul_const (if j=k then (1:ℝ) else 0)).const_add (x i j)).sub_const (R a j)
 have A (a):HasDerivAt (fun t:ℝ=>S e ((x+t•vv i k) i) a) ((x i k-R a k)/S e (x i) a) 0 := by
  refine (((HasDerivAt.fun_sum (u:=univ) fun j _=>(U a j).fun_pow 2).add_const (Real.exp e)).sqrt (by positivity)).congr_deriv ?_
  --> ⊢ (∑ i_1, ↑2 * (((x + 0 • vv i k) i).ofLp i_1 - (R a).ofLp i_1) ^ (2 - 1) * if i_1 = k then 1 else 0) / (2 * √(∑ i_1, (((x + 0 • vv i k) i).ofLp i_1 - (R a).ofLp i_1) ^ 2 + Real.exp e)) = ((x i).ofLp k - (R a).ofLp k) / S e (x i) a
  simp [S,mul_div_mul_left]
 have B (a):=((A a).const_mul (-(4/3))).exp
 --> B : ∀ (a : Fin 8), HasDerivAt (fun x_1 => Real.exp (-(4 / 3) * S e ((x + x_1 • vv i k) i) a)) (Real.exp (-(4 / 3) * S e ((x + 0 • vv i k) i) a) * (-(4 / 3) * (((x i).ofLp k - (R a).ofLp k) / S e (x i) a))) 0
 have C:=(HasDerivAt.fun_sum (u:=univ) fun a _=>(B a).fun_mul (((U a k).fun_div (A a) (sp _ _ _).ne').const_mul (-(4/3)))).fun_div (HasDerivAt.fun_sum (u:=univ) fun a _=>B a) (pp _).ne'
 refine (HasDerivAt.unique (((fc e i k).differentiable (by simp) x).hasFDerivAt.hasLineDerivAt (vv i k)) C).trans ?_
 simp only [zero_smul,add_zero,if_true]
 have al (a b c p:ℝ) (h:p≠0) (g:a=b):(a*p-c*c)/p^2=b/p-(c/p)^2 := by subst g; /-> ⊢ (a * p - c * c) / p ^ 2 = a / p - (c / p) ^ 2 -/ field_simp
 refine al _ _ _ _ (pp _).ne' (sum_congr rfl fun a _=>?_)
 --> a : Fin 8;  x✝ : a ∈ univ
 --> ⊢ Real.exp (-(4 / 3) * S e (x i) a) * (-(4 / 3) * (((x i).ofLp k - (R a).ofLp k) / S e (x i) a)) * (-(4 / 3) * (((x i).ofLp k - (R a).ofLp k) / S e (x i) a)) + Real.exp (-(4 / 3) * S e (x i) a) * (-(4 / 3) * ((1 * S e (x i) a - ((x i).ofLp k - (R a).ofLp k) * (((x i).ofLp k - (R a).ofLp k) / S e (x i) a)) / S e (x i) a ^ 2)) = qq (S e (x i) a) ((x i).ofLp k - (R a).ofLp k)
 have:=sp e (x i) a
 --> this : 0 < S e (x i) a
 unfold qq ee; field_simp; /-> ⊢ 4 * (4 * S e (x i) a * ((x i).ofLp k - (R a).ofLp k) ^ 2 + -(3 * (S e (x i) a ^ 2 - ((x i).ofLp k - (R a).ofLp k) ^ 2))) * 9 = 3 * (S e (x i) a * (3 * ((x i).ofLp k - (R a).ofLp k) ^ 2 * 16 - 4 * S e (x i) a * 9) + 4 * ((x i).ofLp k - (R a).ofLp k) ^ 2 * 9) -/ ring
section
variable {u:X→ℝ} (c:ContDiff ℝ 1 u) (s:HasCompactSupport u)
include c s
lemma i2:Integrable fun x=>u x^2 := (c.continuous.memLp_of_hasCompactSupport s).integrable_sq
lemma dc (v:X) (p):MemLp (fun x=>fderiv ℝ u x v) p volume :=
 ((c.continuous_fderiv (by simp)).clm_apply continuous_const).memLp_of_hasCompactSupport (s.fderiv_apply ℝ v)
lemma ik:Integrable (kinetic (fun _=>1) u) :=
 integrable_finset_sum _ fun _ _=>integrable_finset_sum _ fun _ _=>(dc c s _ 2).integrable_sq.div_const _
lemma dz (v:X):∫x,fderiv ℝ u x v=0 := by
 have h:=integral_mul_fderiv_eq_neg_fderiv_mul_of_integrable (μ:=volume) (f:=fun _:X=>(1:ℝ)) (g:=u) (v:=v) (by simp) (by simpa using memLp_one_iff_integrable.1 (dc c s v 1)) (by simpa using c.continuous.integrable_of_hasCompactSupport s) (by intros; fun_prop) (by intros; /-> a✝ : x✝ ∈ tsupport fun x => 1  ⊢ DifferentiableAt ℝ u x✝ -/ exact c.differentiable (by simp) _)
 --> h : ∫ (x : X), 1 * (fderiv ℝ u x) v = -∫ (x : X), (fderiv ℝ (fun x => 1) x) v * u x
 simpa using h
lemma reg (e) (W:X→ℝ) (I:Integrable fun x=>W x*u x^2) (h:∀x,-∑i,∑a,1/S e (x i) a≤W x):
 -14.778*(∫x,u x^2)≤(∫x,kinetic (fun _=>1) u x)+∫x,W x*u x^2 := by
 let g (i k) (x:X):=fderiv ℝ (fun x:X=>ff e (x i) k*(u x*u x)) x (vv i k)
 have C (i k):=(fc e i k).mul (c.mul c)
 --> C : ∀ (i : Fin 6) (k : Fin 3), ContDiff ℝ 1 fun x => ff e (x i) k * (u x * u x)
 have H (i k):HasCompactSupport fun x:X=>ff e (x i) k*(u x*u x):=s.mul_left.mul_left
 have J (i k):Integrable (g i k):=memLp_one_iff_integrable.1 (dc (C i k) (H i k) _ 1)
 have K (i):=integrable_finset_sum univ fun k _=>J i k
 --> K : ∀ (i : Fin 6), Integrable (fun a => ∑ i_1, g i i_1 a) volume
 have L:=(integrable_finset_sum univ fun i _=>K i).div_const 2
 --> L : Integrable (fun x => (∑ i, ∑ i_1, g i i_1 x) / 2) volume
 have z:∫x,∑i,∑k,g i k x=0 := by
  rw [integral_finset_sum _ fun i _=>K i]
  --> ⊢ ∑ i, ∫ (a : X), ∑ i_1, g i i_1 a = 0
  refine sum_eq_zero fun i _=>?_
  --> i : Fin 6;  x✝ : i ∈ univ
  rw [integral_finset_sum _ fun k _=>J i k]
  --> ⊢ ∑ i_1, ∫ (a : X), g i i_1 a = 0
  exact sum_eq_zero fun k _=>dz (C i k) (H i k) _
 have M:=(i2 c s).const_mul (-14.778)
 --> M : Integrable (fun x => -14.778 * u x ^ 2) volume
 have T:=integral_mono (M.add L) ((ik c s).add I) (fun x=>by
  --> x : X
  --> ⊢ ((fun x => -14.778 * u x ^ 2) + fun x => (∑ i, ∑ i_1, g i i_1 x) / 2) x ≤ (kinetic (fun x => 1) u + fun x => W x * u x ^ 2) x
  have a (i k):g i k x≤fderiv ℝ u x (vv i k)^2+Q e (x i) k*u x^2 := by
   have d:=(c.differentiable (by simp) x).hasFDerivAt
   --> d : HasFDerivAt u (fderiv ℝ u x) x
   simp only [g]
   --> ⊢ (fderiv ℝ (fun x => ff e (x i) k * (u x * u x)) x) (vv i k) ≤ …
   rw [(((fc e i k).differentiable (by simp) x).hasFDerivAt.fun_mul (d.fun_mul d)).fderiv]
   --> ⊢ (ff e (x i) k • (u x • fderiv ℝ u x + u x • fderiv ℝ u x) + (u x * u x) • fderiv ℝ (fun x => ff e (x i) k) x) (vv i k) ≤ …
   simp [fd]
   --> ⊢ ff e (x i) k * (u x * (fderiv ℝ u x) (vv i k)) + ff e (x i) k * (u x * (fderiv ℝ u x) (vv i k)) + u x * u x * (Q e (x i) k - ff e (x i) k ^ 2) ≤ …
   nlinarith [sq_nonneg (fderiv ℝ u x (vv i k)-ff e (x i) k*u x)]
  have b:=sum_le_sum fun i (_:i∈univ)=>sum_le_sum fun k (_:k∈univ)=>a i k
  --> b : ∑ i, ∑ i_1, g i i_1 x ≤ ∑ i, ∑ i_1, ((fderiv ℝ u x) (vv i i_1) ^ 2 + Q e (x i) i_1 * u x ^ 2)
  have l:=sum_le_sum fun i (_:i∈univ)=>loc e (x i)
  --> l : ∑ i, (∑ k, Q e (x i) k) / 2 ≤ ∑ i, (2.463 - ∑ a, 1 / S e (x i) a)
  simp only [sum_add_distrib,←sum_mul,vv] at b
  --> b : ∑ i, ∑ i_1, g i i_1 x ≤ ∑ x_1, ∑ x_2, (fderiv ℝ u x) (Pi.single x_1 (EuclideanSpace.single x_2 1)) ^ 2 + (∑ i, ∑ i_1, Q e (x i) i_1) * u x ^ 2
  simp only [sum_sub_distrib,←sum_div,sum_const,card_univ,Fintype.card_fin,nsmul_eq_mul,Nat.cast_ofNat] at l
  --> l : (∑ i, ∑ k, Q e (x i) k) / 2 ≤ 6 * 2.463 - ∑ x_1, ∑ a, 1 / S e (x x_1) a
  simp only [Pi.add_apply,kinetic,←sum_div]
  --> ⊢ -14.778 * u x ^ 2 + (∑ i, ∑ i_1, g i i_1 x) / 2 ≤ (∑ i, ∑ i_1, (fderiv ℝ u x) (Pi.single i (EuclideanSpace.single i_1 1)) ^ 2) / (2 * 1) + W x * u x ^ 2
  nlinarith [mul_le_mul_of_nonneg_right l (sq_nonneg (u x)),mul_le_mul_of_nonneg_right (h x) (sq_nonneg (u x))])
 --> T : ∫ (x : X), ((fun x => -14.778 * u x ^ 2) + fun x => (∑ i, ∑ i_1, g i i_1 x) / 2) x ≤ ∫ (x : X), (kinetic (fun x => 1) u + fun x => W x * u x ^ 2) x
 rw [integral_add' M L,integral_add' (ik c s) I,integral_div,z,integral_const_mul] at T
 --> T : (-14.778 * ∫ (a : X), u a ^ 2) + 0 / 2 ≤ (∫ (a : Fin 6 → Space), kinetic (fun x => 1) u a) + ∫ (a : Fin 6 → Space), W a * u a ^ 2
 linarith
omit c s in
lemma ce (x:X):coulomb nuclei x=(∑i,∑j∈Iio i,1/‖x i-x j‖)-∑i,∑a,1/‖x i-R a‖ := by
 rw [←sum_sub_distrib]
 --> ⊢ coulomb nuclei x = ∑ x_1, (∑ j < x_1, 1 / ‖x x_1 - x j‖ - ∑ a, 1 / ‖x x_1 - R a‖)
 refine sum_congr rfl fun i _=>?_
 --> i : Fin 6;  x✝ : i ∈ univ
 --> ⊢ ∑ j < i, 1 / ‖x i - x j‖ - (List.map (fun n => n.1 / ‖x i - n.2‖) nuclei).sum = ∑ j < i, 1 / ‖x i - x j‖ - ∑ a, 1 / ‖x i - R a‖
 congr 1
 --> ⊢ (List.map (fun n => n.1 / ‖x i - n.2‖) nuclei).sum = ∑ a, 1 / ‖x i - R a‖
 norm_num [nuclei,Fin.sum_univ_succ,R,Z]
lemma low (I:Integrable fun x=>coulomb nuclei x*u x^2):
 -14.778*(∫x,u x^2)≤(∫x,kinetic (fun _=>1) u x)+∫x,coulomb nuclei x*u x^2 := by
 let W (e) (x:X):=max (coulomb nuclei x) (-∑i,∑a,1/S e (x i) a)
 have cu:=c.continuous
 --> cu : Continuous u
 have m (e):AEStronglyMeasurable (fun x=>W e x*u x^2) volume := by
  apply Measurable.aestronglyMeasurable; simp only [W,ce,S]; /-> ⊢ Measurable fun x => max (∑ i, ∑ j < i, 1 / ‖x i - x j‖ - ∑ i, ∑ a, 1 / ‖x i - R a‖) (-∑ x_1, ∑ x_2, 1 / √(∑ x_3, ((x x_1).ofLp x_3 - (R x_2).ofLp x_3) ^ 2 + Real.exp e)) * u x ^ 2 -/ fun_prop
 have b (e):∀ᵐx:X,‖W e x*u x^2‖≤‖coulomb nuclei x*u x^2‖ := .of_forall fun x=>by
  --> e : ℝ;  x : X  ⊢ ‖W e x * u x ^ 2‖ ≤ ‖coulomb nuclei x * u x ^ 2‖
  rw [norm_mul,norm_mul]; gcongr 1
  --> ⊢ ‖W e x‖ ≤ ‖coulomb nuclei x‖
  have:0≤∑i,∑a,1/S e (x i) a := by unfold S; /-> ⊢ 0 ≤ ∑ i, ∑ a, 1 / √(∑ k, ((x i).ofLp k - (R a).ofLp k) ^ 2 + Real.exp e) -/ positivity
  exact abs_le.2 ⟨(neg_abs_le _).trans (le_max_left _ _),max_le (le_abs_self _) ((neg_nonpos.2 this).trans (abs_nonneg _))⟩
 refine ge_of_tendsto' (x:=atBot) (Tendsto.const_add _ (tendsto_integral_filter_of_dominated_convergence _ (.of_forall m) (.of_forall b) I.norm ?_)) fun e=>reg c s e (W e) (I.mono (m e) (b e)) fun x=>le_max_right _ _
 --> ⊢ ∀ᵐ (a : Fin 6 → Space), Tendsto (fun n => W n a * u a ^ 2) atBot (𝓝 (coulomb nuclei a * u a ^ 2))
 have n:∀ᵐx:X,∀i a,x i≠R a:=ae_all_iff.2 fun i=>ae_all_iff.2 fun a=>Measure.ae_eval_ne (fun _:Fin 6=>(volume:Measure Space)) i (R a)
 filter_upwards [n] with x n
 --> x : Fin 6 → Space;  n : ∀ (i : Fin 6) (a : Fin 8), x i ≠ R a
 --> ⊢ Tendsto (fun n => W n x * u x ^ 2) atBot (𝓝 (coulomb nuclei x * u x ^ 2))
 apply Tendsto.mul_const
 --> ⊢ Tendsto (fun x_1 => W x_1 x) atBot (𝓝 (coulomb nuclei x))
 have l:-∑i,∑a,1/‖x i-R a‖≤coulomb nuclei x := by
  rw [ce,le_sub_iff_add_le,neg_add_cancel]; /-> ⊢ 0 ≤ ∑ i, ∑ j < i, 1 / ‖x i - x j‖ -/ positivity
 rw [←max_eq_left l]
 --> ⊢ Tendsto (fun x_1 => W x_1 x) atBot (𝓝 (max (coulomb nuclei x) (-∑ i, ∑ a, 1 / ‖x i - R a‖)))
 refine tendsto_const_nhds.max (Tendsto.neg (tendsto_finset_sum _ fun i _=>tendsto_finset_sum _ fun a _=>tendsto_const_nhds.div ?_ (by simpa [sub_eq_zero] using n i a)))
 --> i : Fin 6;  x✝¹ : i ∈ univ;  a : Fin 8;  x✝ : a ∈ univ
 --> ⊢ Tendsto (fun x_1 => S x_1 (x i) a) atBot (𝓝 ‖x i - R a‖)
 rw [EuclideanSpace.norm_eq]
 --> ⊢ Tendsto (fun x_1 => S x_1 (x i) a) atBot (𝓝 √(∑ i_1, ‖(x i - R a).ofLp i_1‖ ^ 2))
 unfold S
 --> ⊢ Tendsto (fun x_1 => √(∑ k, ((x i).ofLp k - (R a).ofLp k) ^ 2 + Real.exp x_1)) atBot …
 apply Tendsto.sqrt
 --> ⊢ Tendsto (fun x_1 => … + Real.exp x_1) atBot (𝓝 (∑ i_1, ‖(x i - R a).ofLp i_1‖ ^ 2))
 convert Real.tendsto_exp_atBot.const_add (∑k,(x i k-R a k)^(2:ℕ)) using 2 <;> simp
end
def N:=nuclearRepulsion nuclei
lemma nb:0≤N ∧ N≤14 := by
 have h (a b:ℝ):‖(!₂[0,0,a]:Space)-!₂[0,0,b]‖=|a-b| := by
  simp [EuclideanSpace.norm_eq,Fin.sum_univ_three,Real.sqrt_sq_eq_abs]
 norm_num [N,nuclei,nuclearRepulsion,h]
abbrev MM (P):=(molecule 6 5 nuclei).restrict P
lemma en {P u} (h:(MM P).IsState u):(MM P).energy u=0 ∨ (Integrable fun x=>coulomb nuclei x*u x^2) ∧ (MM P).energy u=(∫x,kinetic (fun _=>1) u x)+N+∫x,coulomb nuclei x*u x^2 := by
 have c:ContDiff ℝ 1 u:=h.1.of_le (by simp)
 have a:=ik c h.2.1
 --> a : Integrable (kinetic (fun x => 1) u) volume
 have b:=(i2 c h.2.1).const_mul N
 --> b : Integrable (fun x => N * u x ^ 2) volume
 have d:Integrable fun x=>kinetic (fun _=>1) u x+N*u x^2:=a.add b
 --> d : Integrable (fun x => kinetic (fun x => 1) u x + N * u x ^ 2) volume
 have e:(MM P).energy u=∫x,kinetic (fun _=>1) u x+N*u x^2+coulomb nuclei x*u x^2 := by
  simp only [Particles.energy,Particles.restrict,molecule,N]; congr 1; ext x; /-> x : Fin 6 → Space  ⊢ kinetic (fun x => 1) u x + (coulomb nuclei x + nuclearRepulsion nuclei) * u x ^ 2 = kinetic (fun x => 1) u x + nuclearRepulsion nuclei * u x ^ 2 + coulomb nuclei x * u x ^ 2 -/ ring
 --> e : (MM P).energy u = ∫ (x : Fin 6 → Space), kinetic (fun x => 1) u x + N * u x ^ 2 + coulomb nuclei x * u x ^ 2
 rw [e]
 --> ⊢ ∫ (x : Fin 6 → Space), kinetic (fun x => 1) u x + N * u x ^ 2 + coulomb nuclei x * u x ^ 2 = 0 ∨ … ∧ ∫ (x : Fin 6 → Space), kinetic (fun x => 1) u x + N * u x ^ 2 + coulomb nuclei x * u x ^ 2 = …
 by_cases I:Integrable fun x=>coulomb nuclei x*u x^2
 --> I : Integrable (fun x => coulomb nuclei x * u x ^ 2) volume
 · exact .inr ⟨I,by rw [integral_add d I,integral_add a b,integral_const_mul,h.2.2.2,mul_one]⟩
 --> I : ¬Integrable (fun x => coulomb nuclei x * u x ^ 2) volume
 · exact .inl (integral_undef fun j=>I ((integrable_add_iff_integrable_right d).1 j))
def rp (x:X):=∑i,∑j∈Iio i,1/‖x i-x j‖
def du (u:X→ℝ) (t:ℝ) (x:X):=t^9*u (t•x)
lemma cv (f:X→ℝ) {t:ℝ} (p:0<t):∫x,t^18*f (t•x)=∫x,f x := by
 have:Module.finrank ℝ X=18 := by simp [Module.finrank_pi_fintype]
 rw [integral_const_mul,Measure.integral_comp_smul_of_nonneg volume f t (hR:=p.le),this,smul_eq_mul]; /-> ⊢ t ^ 18 * ((t ^ 18)⁻¹ * ∫ (x : X), f x) = ∫ (x : X), f x -/ field_simp
lemma li (i j:Fin 6) (h:j≠i) {f:X→ℝ} (c:Continuous f) (s:HasCompactSupport f):Integrable fun x:X=>1/‖x i-x j‖*f x := by
 obtain ⟨r,hr⟩:=s.isBounded.exists_norm_le
 --> r : ℝ;  hr : ∀ x ∈ tsupport f, ‖x‖ ≤ r
 let k: Space→ℝ:=(Metric.ball 0 (2*r+1)).indicator fun y=>1/‖y‖
 have K:Integrable k := by
  rw [integrable_indicator_iff measurableSet_ball]
  --> ⊢ IntegrableOn (fun y => 1 / ‖y‖) (Metric.ball 0 (2 * r + 1)) volume
  apply integrableOn_ball_of_norm_le_rpow (C:=1) (α:=1)
  --> ⊢ 1 < ↑(Module.finrank ℝ Space)
  all_goals first | (apply Measurable.aestronglyMeasurable; fun_prop) | simp [Real.rpow_neg_one]
 let b:(Fin 5→Space)→ℝ:=(Metric.closedBall 0 r).indicator fun _=>1
 have B:Integrable b:=(integrable_indicator_iff measurableSet_closedBall).2 (continuousOn_const.integrableOn_compact (isCompact_closedBall _ _))
 obtain ⟨l,rfl⟩:=Fin.exists_succAbove_eq h
 --> l : Fin 5;  h : i.succAbove l ≠ i  ⊢ Integrable (fun x => 1 / ‖x i - x (i.succAbove l)‖ * f x) volume
 have m:=(MeasurePreserving.id (volume:Measure (Fin 5→Space))).skew_product (g:=fun y (z:Space)=>z-y l) (by fun_prop) (.of_forall fun y=>(measurePreserving_sub_right volume (y l)).map_eq)
 --> m : MeasurePreserving (fun p => (id p.1, p.2 - p.1 l)) (volume.prod volume) (volume.prod volume)
 have I:Integrable fun x:X=>b (fun l=>x (i.succAbove l))*k (x i-x (i.succAbove l)):=(m.comp (Measure.measurePreserving_swap.comp (volume_preserving_piFinSuccAbove (fun _=>Space) i))).integrable_comp_of_integrable (B.mul_prod K)
 refine (I.locallyIntegrable.integrable_smul_right_of_hasCompactSupport c s).congr (.of_forall fun x=>?_)
 --> x : X  ⊢ (fun x => ((b fun l => x (i.succAbove l)) * k (x i - x (i.succAbove l))) • f x) x = … x
 by_cases z:f x=0
 --> z : f x = 0
 · simp [z]
 --> z : ¬f x = 0
 have a (j):‖x j‖≤r:=(norm_le_pi_norm x j).trans (hr x (subset_tsupport _ z))
 have p:‖fun l=>x (i.succAbove l)‖≤r:=(pi_norm_le_iff_of_nonempty _).2 fun _=>a _
 have q:‖x i-x (i.succAbove l)‖<2*r+1 := by linarith [norm_sub_le (x i) (x (i.succAbove l)),a i,a (i.succAbove l)]
 simp [b,k,Set.indicator,p,q]
lemma bd (P) (H:∀u t,P u→P (du u t)):N-14.778≤(MM P).groundEnergy ∧ (MM P).groundEnergy≤N := by
 have n:=nb
 --> n : 0 ≤ N ∧ N ≤ 14
 have L:∀y∈(MM P).energy '' {u|(MM P).IsState u},N-14.778≤y := by
  rintro _ ⟨u,h,rfl⟩
  --> u : (Fin 6 → Space) → ℝ;  h : u ∈ {u | (MM P).IsState u}  ⊢ N - 14.778 ≤ (MM P).energy u
  rcases en h with e|⟨I,e⟩
  --> e : (MM P).energy u = 0
  · linarith
  --> I : Integrable (fun x => coulomb nuclei x * u x ^ 2) volume
  --> e : (MM P).energy u = (∫ (x : Fin 6 → Space), kinetic (fun x => 1) u x) + N + ∫ (x : Fin 6 → Space), coulomb nuclei x * u x ^ 2
  have l:=low (h.1.of_le (by simp)) h.2.1 I
  --> l : -14.778 * ∫ (x : X), u x ^ 2 ≤ (∫ (x : Fin 6 → Space), kinetic (fun x => 1) u x) + ∫ (x : Fin 6 → Space), coulomb nuclei x * u x ^ 2
  rw [h.2.2.2] at l; /-> l : -14.778 * 1 ≤ … -/ linarith
 rcases Set.eq_empty_or_nonempty {u|(MM P).IsState u} with e|e
 --> e : {u | (MM P).IsState u} = ∅
 · rw [Particles.groundEnergy,e,Set.image_empty,Real.sInf_empty]; /-> ⊢ N - 14.778 ≤ 0 ∧ 0 ≤ N -/ constructor <;> linarith
 --> e : {u | (MM P).IsState u}.Nonempty
 refine ⟨le_csInf (e.image _) L,?_⟩
 --> ⊢ (MM P).groundEnergy ≤ N
 obtain ⟨u,c,s,a,o⟩:=e
 --> u : (Fin 6 → Space) → ℝ;  c : ContDiff ℝ (↑⊤) u;  s : HasCompactSupport u;  a : (MM P).Allowed u
 --> o : ∫ (x : Fin 6 → Space), u x ^ 2 = 1
 let f (t:ℝ):=t^2*(∫x,kinetic (fun _=>1) u x)+N+t*∫x,rp x*u x^2
 have T:Tendsto f (𝓝 0) (𝓝 N):=Continuous.tendsto' (by fun_prop) _ _ (by simp [f])
 refine ge_of_tendsto (x:=𝓝[>] 0) (T.mono_left nhdsWithin_le_nhds) (eventually_nhdsWithin_of_forall fun t (p:0<t)=>?_)
 --> t : ℝ;  p : 0 < t  ⊢ (MM P).groundEnergy ≤ f t
 have h:(MM P).IsState (du u t) := by
  refine ⟨by unfold du; fun_prop,(s.comp_smul p.ne').mul_left,⟨fun i j h g x=>?_,H _ _ a.2⟩,?_⟩
  --> i j : Fin 6;  h : i ≠ j;  g : ↑i < 5 ↔ ↑j < 5;  x : Fin 6 → Space
  --> ⊢ du u t (x ∘ ⇑(Equiv.swap i j)) = -du u t x
  · exact (congrArg (t^9*·) (a.1 i j h g (t•x))).trans (mul_neg _ _)
  --> ⊢ ∫ (x : Fin 6 → Space), du u t x ^ 2 = 1
  · rw [←o,←cv (fun x=>u x^2) p]; congr 1; ext x; unfold du; /-> x : Fin 6 → Space  ⊢ (t ^ 9 * u (t • x)) ^ 2 = t ^ 18 * u (t • x) ^ 2 -/ ring
 refine (csInf_le ⟨_,L⟩ ⟨_,h,rfl⟩).trans ?_
 --> ⊢ (MM P).energy (du u t) ≤ f t
 rcases en h with e|⟨I,e⟩ <;> rw [e]
 --> e : (MM P).energy (du u t) = 0  ⊢ 0 ≤ f t
 · have:=n.1
   --> this : 0 ≤ N
   unfold f kinetic rp; /-> ⊢ 0 ≤ (t ^ 2 * ∫ (x : Fin 6 → Space), ∑ i, ∑ k, (fderiv ℝ u x) (Pi.single i (EuclideanSpace.single k 1)) ^ 2 / (2 * (fun x => 1) i)) + N + t * ∫ (x : X), (∑ i, ∑ j < i, 1 / ‖x i - x j‖) * u x ^ 2 -/ positivity
 --> I : Integrable (fun x => coulomb nuclei x * du u t x ^ 2) volume
 --> e : (MM P).energy (du u t) = (∫ (x : Fin 6 → Space), kinetic (fun x => 1) (du u t) x) + N + ∫ (x : Fin 6 → Space), coulomb nuclei x * du u t x ^ 2
 --> ⊢ (∫ (x : Fin 6 → Space), kinetic (fun x => 1) (du u t) x) + N + ∫ (x : Fin 6 → Space), coulomb nuclei x * du u t x ^ 2 ≤ f t
 have K:∫x,kinetic (fun _=>1) (du u t) x=t^2*∫x,kinetic (fun _=>1) u x := by
  rw [←cv (kinetic _ u) p,←integral_const_mul]; congr 1; ext x
  --> x : Fin 6 → Space
  --> ⊢ kinetic (fun x => 1) (du u t) x = t ^ 2 * (t ^ 18 * kinetic (fun x => 1) u (t • x))
  have d:HasFDerivAt (du u t) _ x:=((c.differentiable (by simp) (t•x)).hasFDerivAt.comp x ((hasFDerivAt_id x).const_smul t)).const_mul (t^9)
  --> d : HasFDerivAt (du u t) (t ^ 9 • fderiv ℝ u (t • x) ∘SL (t • ContinuousLinearMap.id ℝ (Fin 6 → Space))) x
  simp only [kinetic,d.fderiv,mul_sum]
  --> ⊢ ∑ x_1, ∑ x_2, (t ^ 9 • fderiv ℝ u (t • x) ∘SL (t • ContinuousLinearMap.id ℝ (Fin 6 → Space))) (Pi.single x_1 (EuclideanSpace.single x_2 1)) ^ 2 / (2 * 1) = ∑ x_1, ∑ i, t ^ 2 * (t ^ 18 * ((fderiv ℝ u (t • x)) (Pi.single x_1 (EuclideanSpace.single i 1)) ^ 2 / (2 * 1)))
  refine sum_congr rfl fun i _=>sum_congr rfl fun k _=>?_
  --> i : Fin 6;  x✝¹ : i ∈ univ;  k : Fin 3;  x✝ : k ∈ univ
  --> ⊢ … (Pi.single i (EuclideanSpace.single k 1)) ^ 2 / (2 * 1) = t ^ 2 * (t ^ 18 * ((fderiv ℝ u (t • x)) (Pi.single i (EuclideanSpace.single k 1)) ^ 2 / (2 * 1)))
  simp; /-> ⊢ (t ^ 9 * (t * …)) ^ 2 / 2 = t ^ 2 * (t ^ 18 * ((fderiv ℝ u (t • x)) (Pi.single i (EuclideanSpace.single k 1)) ^ 2 / 2)) -/ ring
 --> K : ∫ (x : Fin 6 → Space), kinetic (fun x => 1) (du u t) x = t ^ 2 * ∫ (x : Fin 6 → Space), kinetic (fun x => 1) u x
 have V:∫x,rp x*du u t x^2=t*∫x,rp x*u x^2 := by
  rw [←cv (fun x=>rp x*u x^2) p,←integral_const_mul]; congr 1; ext x
  --> x : X  ⊢ rp x * du u t x ^ 2 = t * (t ^ 18 * (rp (t • x) * u (t • x) ^ 2))
  have:rp (t•x)=rp x*t⁻¹ := by simp [rp,←smul_sub,norm_smul,abs_of_pos p,sum_mul]
  rw [this,du]; /-> ⊢ rp x * (t ^ 9 * u (t • x)) ^ 2 = t * (t ^ 18 * (rp x * t⁻¹ * u (t • x) ^ 2)) -/ field_simp
 unfold f
 --> ⊢ … ≤ (t ^ 2 * ∫ (x : Fin 6 → Space), kinetic (fun x => 1) u x) + N + t * ∫ (x : X), rp x * u x ^ 2
 rw [K,←V]
 --> ⊢ … + ∫ (x : Fin 6 → Space), coulomb nuclei x * du u t x ^ 2 ≤ (t ^ 2 * ∫ (x : Fin 6 → Space), kinetic (fun x => 1) u x) + N + ∫ (x : X), rp x * du u t x ^ 2
 refine add_le_add le_rfl (integral_mono I ?_ fun x=>mul_le_mul_of_nonneg_right ?_ (sq_nonneg _))
 --> ⊢ Integrable (fun x => rp x * du u t x ^ 2) volume
 · simp only [rp,sum_mul,sq]
   --> ⊢ Integrable (fun x => ∑ x_1, ∑ i < x_1, 1 / ‖x x_1 - x i‖ * (du u t x * du u t x)) volume
   exact integrable_finset_sum _ fun i _=>integrable_finset_sum _ fun j g=>li i j (mem_Iio.1 g).ne (h.1.mul h.1).continuous h.2.1.mul_left
 --> x : Fin 6 → Space  ⊢ coulomb nuclei x ≤ rp x
 · rw [ce]; /-> ⊢ ∑ i, ∑ j < i, 1 / ‖x i - x j‖ - ∑ i, ∑ a, 1 / ‖x i - R a‖ ≤ rp x -/ exact sub_le_self _ (by positivity)
lemma hs {g u} (t:ℝ) (h:HasSign g 1 u) (l:∀r,t•g r=g (t•r)):HasSign g 1 (du u t) := by
 intro x
 --> x : Fin 6 → Space  ⊢ du u t (g ∘ x) = 1 * du u t x
 have:t•(g∘x)=g∘(t•x):=funext fun i=>l _
 simp only [du,this,h _,one_mul]
lemma ha {m u} (t:ℝ) (h:HasAxialMomentum m u):HasAxialMomentum m (du u t) := by
 intro a x
 --> a : ℝ;  x : Fin 6 → Space
 --> ⊢ du u t (rotateAboutZ a ∘ x) + du u t (rotateAboutZ (-a) ∘ x) = 2 * Real.cos (↑m * a) * du u t x
 have l (a):t•(rotateAboutZ a∘x)=rotateAboutZ a∘(t•x) := by
  ext i k; /-> i : Fin 6;  k : Fin 3  ⊢ ((t • rotateAboutZ a ∘ x) i).ofLp k = ((rotateAboutZ a ∘ (t • x)) i).ofLp k -/ fin_cases k <;> simp [rotateAboutZ] <;> ring
 simp only [du,l]; /-> ⊢ t ^ 9 * u (rotateAboutZ a ∘ (t • x)) + t ^ 9 * u (rotateAboutZ (-a) ∘ (t • x)) = 2 * Real.cos (↑m * a) * (t ^ 9 * u (t • x)) -/ linear_combination t^9*h a (t•x)
theorem main : Facts → Claim (-14.778) ∧ ¬Claim (14.77801) := by
 intro _
 --> a✝ : Facts
 have a:_≤ states.groundEnergy ∧ states.groundEnergy≤_:=bd _ fun u t h=>⟨fun j g x=>(congrArg (t^9*·) (h.1 j g (t•x))).trans (mul_sum _ _ _),ha t h.2.1,hs t h.2.2 (by simp)⟩
 --> a : N - 14.778 ≤ states.groundEnergy ∧ states.groundEnergy ≤ N
 have b:_≤reference.groundEnergy ∧ reference.groundEnergy≤_:=bd _ fun u t h=>⟨fun j g x=>(congrArg (t^9*·) (h.1 j g (t•x))).trans (mul_sum _ _ _),ha t h.2.1,hs t h.2.2.1 (by intro r; ext k; fin_cases k <;> simp),hs t h.2.2.2 (by simp)⟩
 --> b : N - 14.778 ≤ reference.groundEnergy ∧ reference.groundEnergy ≤ N
 unfold Claim quantity
 --> ⊢ -14.778 ≤ states.groundEnergy - reference.groundEnergy ∧ ¬14.77801 ≤ states.groundEnergy - reference.groundEnergy
 constructor <;> linarith
end
```
